# Energy of the molecule BeLiH (SMILES [Li][BeH]) with one Li–Be bond stretched to about 1.3 times its length: bounds proved in Lean

## Problem

I want rigorous lower and upper bounds on the ground-state energy of the molecule BeLiH (SMILES [Li][BeH]) with one Li–Be bond stretched to about 1.3 times its length, in hartree. It has 8 electrons, whose total spin is free. The Hamiltonian is the nonrelativistic Coulomb one, with fixed point nuclei, and the energy includes their repulsion. The Lean file below gives their positions in bohr.

## Result

The exact value is between -44.77941 and 3.9395.

## The claim in Lean 4

```lean
import Mathlib

open MeasureTheory

abbrev Space := EuclideanSpace ℝ (Fin 3)

/-- `N` quantum particles: their masses, their potential energy, and a condition on their wave function. -/
structure Particles (N : ℕ) where
  mass : Fin N → ℝ
  potential : (Fin N → Space) → ℝ
  Allowed : ((Fin N → Space) → ℝ) → Prop

def Particles.IsState {N : ℕ} (S : Particles N) (ψ : (Fin N → Space) → ℝ) : Prop :=
  ContDiff ℝ (⊤ : ℕ∞) ψ ∧ HasCompactSupport ψ ∧ S.Allowed ψ ∧ ∫ x, ψ x ^ 2 = 1

noncomputable def kinetic {N : ℕ} (mass : Fin N → ℝ) (ψ : (Fin N → Space) → ℝ)
    (x : Fin N → Space) : ℝ :=
  ∑ i, ∑ k, fderiv ℝ ψ x (Pi.single i (EuclideanSpace.single k 1)) ^ 2 / (2 * mass i)

noncomputable def Particles.energy {N : ℕ} (S : Particles N) (ψ : (Fin N → Space) → ℝ) : ℝ :=
  ∫ x, (kinetic S.mass ψ x + S.potential x * ψ x ^ 2)

noncomputable def Particles.groundEnergy {N : ℕ} (S : Particles N) : ℝ :=
  sInf (S.energy '' {ψ | S.IsState ψ})

/-- The Pauli principle for electrons, of which the first `up` have spin up and the rest spin down. -/
def Pauli {N : ℕ} (up : ℕ) (ψ : (Fin N → Space) → ℝ) : Prop :=
  ∀ i j : Fin N, i ≠ j → (i.val < up ↔ j.val < up) → ∀ x, ψ (x ∘ Equiv.swap i j) = -ψ x

/-- The Coulomb energy of electrons at `x`, among nuclei given as (charge, position). -/
noncomputable def coulomb {N : ℕ} (nuclei : List (ℝ × Space)) (x : Fin N → Space) : ℝ :=
  ∑ i, ((∑ j ∈ Finset.Iio i, 1 / ‖x i - x j‖) - (nuclei.map fun n => n.1 / ‖x i - n.2‖).sum)

/-- The Coulomb repulsion of the nuclei, with each pair counted once. -/
noncomputable def nuclearRepulsion : List (ℝ × Space) → ℝ
  | [] => 0
  | n :: rest => (rest.map fun m => n.1 * m.1 / ‖n.2 - m.2‖).sum + nuclearRepulsion rest

/-- `N` electrons, `up` of them with spin up, among fixed nuclei. -/
noncomputable def molecule (N up : ℕ) (nuclei : List (ℝ × Space)) : Particles N where
  mass _ := 1
  potential x := coulomb nuclei x + nuclearRepulsion nuclei
  Allowed := Pauli up

/-- The same particles, with a further condition on their wave function. -/
def Particles.restrict {N : ℕ} (S : Particles N) (P : ((Fin N → Space) → ℝ) → Prop) : Particles N :=
  { S with Allowed := fun ψ => S.Allowed ψ ∧ P ψ }

/-- The same particles, with `V` added to their potential energy. -/
def Particles.perturb {N : ℕ} (S : Particles N) (V : (Fin N → Space) → ℝ) : Particles N :=
  { S with potential := fun x => S.potential x + V x }

/-- The energy levels, by the min-max principle. They are counted from 0, with multiplicity. -/
noncomputable def Particles.level {N : ℕ} (S : Particles N) (k : ℕ) : ℝ :=
  sInf {E | ∃ ψ : Fin (k + 1) → (Fin N → Space) → ℝ, ∀ c : Fin (k + 1) → ℝ, ∑ a, c a ^ 2 = 1 →
    S.IsState (∑ a, c a • ψ a) ∧ S.energy (∑ a, c a • ψ a) ≤ E}

noncomputable def mean {N : ℕ} (f ψ : (Fin N → Space) → ℝ) : ℝ :=
  ∫ x, f x * ψ x ^ 2

/-- The value of `A` in the ground state, or its least value if there are several: the lower limit of
`A ψ` as the energy of `ψ` tends to the lowest. -/
noncomputable def Particles.groundValue {N : ℕ} (S : Particles N) (A : ((Fin N → Space) → ℝ) → ℝ) : ℝ :=
  sSup {a | ∃ ε > 0, ∀ ψ, S.IsState ψ → S.energy ψ ≤ S.groundEnergy + ε → a ≤ A ψ}

noncomputable def nuclei : List (ℝ × Space) :=
  [(3, !₂[0, 0, 4.021]), (4, !₂[0, 0, -1.899]), (1, !₂[0, 0, -4.465])]

noncomputable def quantity : ℝ :=
  (molecule 8 4 nuclei).groundEnergy

def Claim (bound : ℝ) : Prop :=
  bound ≤ quantity
```

No numerical facts are assumed, so `Facts` below is just `True`.

## Proof

Comments that start with `-->` or `/->` are Lean's own output: what is new in the first goal and its hypotheses before the next tactic, apart from very long entries. In them, … is a subterm that hasn't changed since that goal or hypothesis was last shown.

```lean
noncomputable section
open Filter Topology
set_option maxHeartbeats 600000
def cut (R r:ℝ) := max (R-r) 0
lemma sqd (x:ℝ) : HasDerivAt (fun x:ℝ=>max x 0^2) (2*max x 0) x := …  -- left out, as it's proved elsewhere
structure Rad where
 f : ℝ→ℝ
 d : ℝ→ℝ
 h : ∀r,HasDerivAt f (d r) r
 c : Continuous d
 l : ∀r,0<r→ r*d r≤f r
def Rad.e (p:Rad) (r:ℝ) := p.f r/r+p.d r/2-p.f r^2/2
def W (R q r:ℝ) := 27/8/R^3*(q*cut R r-cut R r^2/2)
lemma a0 (r:ℝ) (h0:0<r) (h1:r≤(17/10:ℝ)) : 0≤(r^2*(r*(r*(r*(r*(r*(11244000000/410338673 - 30034060000*r/6975757441) - 1517759600/24137569) + 88702656/1419857) - 2281020/83521) + 44772/7225) + 8267/72250) + 4:ℝ) := by
 have k (u v:ℝ) (hu:0≤u) (hv:0≤v) : 0≤(400000000/6975757441:ℝ)*u^(0:ℕ)*v^(8:ℕ)+(3200000000/6975757441:ℝ)*u^(1:ℕ)*v^(7:ℕ)+(11233068000/6975757441:ℝ)*u^(2:ℕ)*v^(6:ℕ)+(25642904000/6975757441:ℝ)*u^(3:ℕ)*v^(5:ℕ)+(1229900000/410338673:ℝ)*u^(4:ℕ)*v^(4:ℕ)+(2998128000/410338673:ℝ)*u^(5:ℕ)*v^(3:ℕ)+(19611788000/6975757441:ℝ)*u^(6:ℕ)*v^(2:ℕ)+(2376136000/6975757441:ℝ)*u^(7:ℕ)*v^(1:ℕ) := by positivity
 exact (k (r-(0:ℝ)) ((17/10:ℝ)-r) (by linarith) (by linarith)).trans_eq (by ring)
lemma b0 (r:ℝ) (h0:0<r) (h1:r≤(17/10:ℝ)) : 0≤(r*(r*(r*(r*(r*(r*(r*(r*(r*(r*(r*(r*(r*(r*(r*(r*(r*(214799010232545200000/48661191875666868481 - 9204538368200000000*r/48661191875666868481) - 2183632614161653504000/48661191875666868481) + 755242441048691843200/2862423051509815793) - 168516540001063708032/168377826559400929) + 127874552435216714624/49522890164529685) - 339092820543182583808/72827779653720125) + 127479623891050033036/21419935192270625) - 2015855327778051984/370587114053125) + … (the rest is mostly numbers)
def p0 : Rad where
 f r := cut (17/10:ℝ) r^2*(r*(r*(r*(r*(r*(4290580000*r/6975757441 - 1015884000/410338673) + 57469320/24137569) - 522960/1419857) + 405274/417605) + 155452/122825) + 400/289:ℝ)
 d r := cut (17/10:ℝ) r^2*(r*(r*(r*(r*(25743480000*r/6975757441 - 5079420000/410338673) + 229877280/24137569) - 1568880/1419857) + 810548/417605) + 155452/122825:ℝ)-2*cut (17/10:ℝ) r*(r*(r*(r*(r*(r*(4290580000*r/6975757441 - 1015884000/410338673) + 57469320/24137569) - 522960/1419857) + 405274/417605) + 155452/122825) + 400/289:ℝ)
 h r := by
  have k := ((sqd _).comp r ((hasDerivAt_id' r).const_sub (17/10:ℝ))).fun_mul (((((((((((((hasDerivAt_const r (4290580000/6975757441:ℝ)).fun_mul (hasDerivAt_id' r)).add_const (-1015884000/410338673:ℝ)).fun_mul (hasDerivAt_id' r)).add_const (57469320/24137569:ℝ)).fun_mul (hasDerivAt_id' r)).add_const (-522960/1419857:ℝ)).fun_mul (hasDerivAt_id' r)).add_const (405274/417605:ℝ)).fun_mul (hasDerivAt_id' r)).add_const (155452/122825:ℝ)).fun_mul (hasDerivAt_id' r)).add_const (400/289:ℝ))
  refine (k.congr_deriv ?_).congr_of_eventuallyEq (.of_forall fun r=>?_) <;> simp only [cut,Function.comp] <;> ring
 c := by unfold cut; /-> ⊢ Continuous fun r => max (17 / 10 - r) 0 ^ 2 * (r * (r * (r * (r * (25743480000 * r / 6975757441 - 5079420000 / 410338673) + 229877280 / 24137569) - 1568880 / 1419857) + 810548 / 417605) + 155452 / 122825) - 2 * max (17 / 10 - r) 0 * (r * (r * (r * (r * (r * (4290580000 * r / 6975757441 - 1015884000 / 410338673) + 57469320 / 24137569) - 522960 / 1419857) + 405274 / 417605) + 155452 / 122825) + 400 / 289) -/ fun_prop
 l r h := by
  unfold cut
  rcases le_total r (17/10:ℝ) with k|k
  --> k : r ≤ 17 / 10  ⊢ (long)
  · rw [max_eq_left (sub_nonneg.2 k)]; linarith [a0 r h k]
  --> k : 17 / 10 ≤ r  ⊢ (long)
  · rw [max_eq_right (sub_nonpos.2 k)]; simp
lemma z0 (r:ℝ) (h:(17/10:ℝ)≤r) : p0.f r=0 ∧ p0.e r+W (17/10:ℝ) (6152827/1000000:ℝ) r=0 := by
 simp only [Rad.e,p0,W,cut,max_eq_right (sub_nonpos.2 h)]; simp
lemma c0 (r u v:ℝ) (h:0<r) (k:r≤(17/10:ℝ)) (hu:(148/25:ℝ)≤r+u) (hv:(1283/500:ℝ)≤r+v) : 4/r+3/u+1/v≤p0.e r+W (17/10:ℝ) (6152827/1000000:ℝ) r+(427989/100000:ℝ) := by
 obtain ⟨x,hx⟩ : ∃x,x=(148/25:ℝ)-r := ⟨_,rfl⟩
 obtain ⟨y,hy⟩ : ∃x,x=(1283/500:ℝ)-r := ⟨_,rfl⟩
 have x0 : 0<x := by linarith
 have y0 : 0<y := by linarith
 have A : 3/u≤3/x := by gcongr; /-> ⊢ x ≤ u -/ linarith
 have B : 1/v≤1/y := by gcongr; /-> ⊢ y ≤ v -/ linarith
 have C : 0≤p0.e r+W (17/10:ℝ) (6152827/1000000:ℝ) r+(427989/100000:ℝ)-4/r-3/x-1/y := by
  refine (div_nonneg (b0 r h k) (mul_pos x0 y0).le).trans_eq ?_
  simp only [Rad.e,p0,W,cut,max_eq_left (sub_nonneg.2 k)]
  field_simp
  rw [hx,hy]; ring
 linarith

-- Left out here: 10 repetitive declarations (a1, b1, p1, …, c2).
lemma one (a b c:ℝ) (ha:0<a) (hb:0<b) (hc:0<c) (h:5.92≤a+b) (k:2.566≤a+c) (l:8.486≤b+c) :
 4/a+3/b+1/c≤p0.e a+p1.e b+p2.e c+W (17/10:ℝ) (6152827/1000000:ℝ) a+W (12/5:ℝ) (8379/2500:ℝ) b+W (433/500:ℝ) (10063353/50000000:ℝ) c+(427989/100000:ℝ) ∧
 ((p1.f b=0∧p2.f c=0)∨(p0.f a=0∧p2.f c=0)∨(p0.f a=0∧p1.f b=0)) := by
 rcases le_total a (17/10:ℝ) with A|A
 --> A : a ≤ 17 / 10
 · have u:=z1 b (by linarith); have v:=z2 c (by linarith)
   --> u : p1.f b = 0 ∧ p1.e b + W (12 / 5) (8379 / 2500) b = 0
   --> v : p2.f c = 0 ∧ p2.e c + W (433 / 500) (10063353 / 50000000) c = 0
   exact ⟨by linarith [u.2,v.2,c0 a b c ha A (by linarith) (by linarith)],.inl ⟨u.1,v.1⟩⟩
 --> A : 17 / 10 ≤ a
 have u:=z0 a A
 --> u : p0.f a = 0 ∧ p0.e a + W (17 / 10) (6152827 / 1000000) a = 0
 rcases le_total b (12/5:ℝ) with B|B
 --> B : b ≤ 12 / 5
 · have v:=z2 c (by linarith)
   --> v : p2.f c = 0 ∧ p2.e c + W (433 / 500) (10063353 / 50000000) c = 0
   exact ⟨by linarith [u.2,v.2,c1 b a c hb B (by linarith) (by linarith)],.inr (.inl ⟨u.1,v.1⟩)⟩
 --> B : 12 / 5 ≤ b
 have v:=z1 b B
 --> v : p1.f b = 0 ∧ p1.e b + W (12 / 5) (8379 / 2500) b = 0
 refine ⟨?_,.inr (.inr ⟨u.1,v.1⟩)⟩
 --> ⊢ 4 / a + 3 / b + 1 / c ≤ p0.e a + p1.e b + p2.e c + W (17 / 10) (6152827 / 1000000) a + W (12 / 5) (8379 / 2500) b + W (433 / 500) (10063353 / 50000000) c + 427989 / 100000
 rcases le_total c (433/500:ℝ) with C|C
 --> C : c ≤ 433 / 500
 · linarith [u.2,v.2,c2 c a b hc C (by linarith) (by linarith)]
 --> C : 433 / 500 ≤ c
 have w:=z2 c C
 --> w : p2.f c = 0 ∧ p2.e c + W (433 / 500) (10063353 / 50000000) c = 0
 have : 4/a≤4/(17/10:ℝ) := by gcongr
 have : 3/b≤3/(12/5:ℝ) := by gcongr
 have : 1/c≤1/(433/500:ℝ) := by gcongr
 rcases le_total 7 b with D|D
 --> D : 7 ≤ b
 · have : 3/b≤3/7 := by gcongr
   linarith [u.2,v.2,w.2]
 --> D : b ≤ 7
 · have : 1/c≤1/(1486/1000) := by gcongr; /-> ⊢ 1486 / 1000 ≤ c -/ linarith
   linarith [u.2,v.2,w.2]
def kr (R a b:ℝ) := 27/8/R^3*(cut R a*cut R b)
lemma kl (R a b d:ℝ) (hR:0<R) (hd:0<d) (h:d≤a+b) : kr R a b=0 ∨ (a < R ∧ kr R a b≤1/d) := by
 rcases le_or_gt R a with A|A
 --> A : R ≤ a
 · left; /-> ⊢ kr R a b = 0 -/ simp [kr,cut,A]
 --> A : a < R
 rcases le_total R b with B|B
 --> B : R ≤ b
 · left; simp [kr,cut,B]
 --> B : b ≤ R
 refine .inr ⟨A,le_trans ?_ (one_div_le_one_div_of_le hd h)⟩
 --> ⊢ kr R a b ≤ 1 / (a + b)
 have s:=hd.trans_le h
 --> s : 0 < a + b
 simp only [kr,cut,max_eq_left (sub_nonneg.2 A.le),max_eq_left (sub_nonneg.2 B)]
 --> ⊢ 27 / 8 / R ^ 3 * ((R - a) * (R - b)) ≤ 1 / (a + b)
 field_simp
 --> ⊢ 27 * (R - a) * (R - b) * (a + b) ≤ 8 * R ^ 3
 nlinarith [mul_nonneg s.le (sq_nonneg (a-b)),mul_nonneg (show 0≤8*R-3*(a+b) by linarith) (sq_nonneg (3*(a+b)-2*R))]
lemma ks (R q:ℝ) (h:0<R) (a:Fin 8→ℝ) : ∑i,W R q (a i)≤(∑i,∑j∈Finset.Iio i,kr R (a i) (a j))+27/8/R^3*q^2/2 := by
 have k : 0≤27/8/R^3*(∑i,cut R (a i)-q)^2 := by positivity
 have e (i:Fin 8) : Finset.Iio i=Finset.univ.filter (· < i) := by ext; /-> ⊢ a✝ ∈ Finset.Iio i ↔ a✝ ∈ {x | x < i} -/ simp
 simp only [e,Finset.sum_filter,Fin.sum_univ_eight,W,kr] at k ⊢
 --> k : 0 ≤ 27 / 8 / R ^ 3 * (cut R (a 0) + cut R (a 1) + cut R (a 2) + cut R (a 3) + cut R (a 4) + cut R (a 5) + cut R (a 6) + cut R (a 7) - q) ^ 2
 --> ⊢ (long)
 simp only [Fin.reduceLT,if_true,if_false,lt_self_iff_false]
 linarith
abbrev X := Fin 8→Space
instance : (volume:Measure X).IsAddHaarMeasure := Measure.pi.isAddHaarMeasure _
def rho (e:ℝ) (a y:Space) := √(‖y-a‖^2+e)
lemma rp {e:ℝ} (h:0<e) (a y) : 0<rho e a y := by unfold rho; positivity
lemma rl {e:ℝ} (h:0<e) (a y) : dist y a≤rho e a y := Real.le_sqrt_of_sq_le (by rw [dist_eq_norm]; linarith)
def ev (i:Fin 8) (k:Fin 3) : X := Pi.single i (EuclideanSpace.single k 1)
def F (p:Rad) (e:ℝ) (a:Space) (i:Fin 8) (k:Fin 3) (x:X) := p.f (rho e a (x i))/rho e a (x i)*(x i k-a k)
lemma Fc (p:Rad) {e:ℝ} (h:0<e) (a i k) : ContDiff ℝ 1 (F p e a i k) := by
 have A : ContDiff ℝ 1 p.f := contDiff_one_iff_deriv.2 ⟨fun r=>(p.h r).differentiableAt,p.c.congr fun r=>(p.h r).deriv.symm⟩
 have B : ContDiff ℝ 1 (fun x:X=>rho e a (x i)) :=
  ContDiff.sqrt ((ContDiff.norm_sq ℝ (by fun_prop)).add contDiff_const) (fun x=>by positivity)
 exact ((A.comp B).div B fun x=>(rp h _ _).ne').mul (by fun_prop)
lemma Fd (p:Rad) {e:ℝ} (h:0<e) (a i x) : 2*p.e (rho e a (x i))≤∑k,(fderiv ℝ (F p e a i k) x (ev i k)-F p e a i k x^2) := by
 have r0:=rp h a (x i)
 --> r0 : 0 < rho e a (x i)
 have r2 : rho e a (x i)^2=‖x i-a‖^2+e := Real.sq_sqrt (by positivity)
 generalize hr:rho e a (x i)=r at *
 --> r : ℝ;  hr : rho e a (x i) = r;  r0 : 0 < r;  r2 : r ^ 2 = ‖x i - a‖ ^ 2 + e
 --> ⊢ 2 * p.e r ≤ ∑ k, ((fderiv ℝ (F p e a i k) x) (ev i k) - F p e a i k x ^ 2)
 have D (k) : fderiv ℝ (F p e a i k) x (ev i k)-F p e a i k x^2=p.f r/r-((p.f r-r*p.d r)/r^3+p.f r^2/r^2)*(x i k-a k)^2 := by
  have A := ((((hasDerivAt_id' (0:ℝ)).smul_const (EuclideanSpace.single k (1:ℝ))).const_add (x i)).sub_const a).norm_sq.add_const e
  --> A : HasDerivAt (fun x_1 => ‖x i + x_1 • EuclideanSpace.single k 1 - a‖ ^ 2 + e) (2 * inner ℝ (x i + 0 • EuclideanSpace.single k 1 - a) (1 • EuclideanSpace.single k 1)) 0
  have B := A.sqrt (by positivity)
  --> B : HasDerivAt (fun y => √(‖x i + y • EuclideanSpace.single k 1 - a‖ ^ 2 + e)) (2 * inner ℝ (x i + 0 • EuclideanSpace.single k 1 - a) (1 • EuclideanSpace.single k 1) / (2 * √(‖x i + 0 • EuclideanSpace.single k 1 - a‖ ^ 2 + e))) 0
  have C := (((p.h _).comp 0 B).fun_div B (by positivity)).fun_mul (((hasDerivAt_id' (0:ℝ)).const_add (x i k)).sub_const (a k))
  have G := ((Fc p h a i k).differentiable one_ne_zero x).hasFDerivAt.hasLineDerivAt (ev i k)
  --> G : HasLineDerivAt ℝ (F p e a i k) ((fderiv ℝ (F p e a i k) x) (ev i k)) x (ev i k)
  rw [HasDerivAt.unique G (C.congr_of_eventuallyEq (.of_forall fun t=>by simp [F,rho,ev]))]
  unfold rho at hr
  --> hr : √(‖x i - a‖ ^ 2 + e) = r  ⊢ (long)
  simp [F,rho,hr,EuclideanSpace.inner_single_right]
  --> ⊢ (p.d r * (2 * ((x i).ofLp k - a.ofLp k) / (2 * r)) * r - p.f r * (2 * ((x i).ofLp k - a.ofLp k) / (2 * r))) / r ^ 2 * ((x i).ofLp k - a.ofLp k) + p.f r / r - (p.f r / r * ((x i).ofLp k - a.ofLp k)) ^ 2 = …
  field_simp; /-> ⊢ ((x i).ofLp k - a.ofLp k) ^ 2 * (p.d r * r - p.f r) + r ^ 2 * p.f r - ((x i).ofLp k - a.ofLp k) ^ 2 * r * p.f r ^ 2 = r ^ 2 * p.f r - ((x i).ofLp k - a.ofLp k) ^ 2 * (p.f r - p.d r * r + r * p.f r ^ 2) -/ ring
 have S : ∑k,(x i k-a k)^2=r^2-e := by simp [r2,EuclideanSpace.norm_sq_eq]
 simp only [D]
 --> ⊢ 2 * p.e r ≤ ∑ x_1, (p.f r / r - ((p.f r - r * p.d r) / r ^ 3 + p.f r ^ 2 / r ^ 2) * ((x i).ofLp x_1 - a.ofLp x_1) ^ 2)
 rw [Finset.sum_sub_distrib,←Finset.mul_sum,S,Fin.sum_univ_three]
 --> ⊢ 2 * p.e r ≤ p.f r / r + p.f r / r + p.f r / r - … * (r ^ 2 - e)
 have := sub_nonneg.2 (p.l r r0)
 --> this : 0 ≤ p.f r - r * p.d r
 have P : 0≤((p.f r-r*p.d r)/r^3+p.f r^2/r^2)*e := by positivity
 refine sub_nonneg.1 (P.trans_eq ?_)
 --> ⊢ … * e = p.f r / r + p.f r / r + p.f r / r - ((p.f r - r * p.d r) / r ^ 3 + p.f r ^ 2 / r ^ 2) * (r ^ 2 - e) - 2 * p.e r
 unfold Rad.e; field_simp; /-> ⊢ (p.f r - r * p.d r + p.f r ^ 2 * r) * e = p.f r * r ^ 2 * (1 + 1 + 1) - (p.f r - r * p.d r + p.f r ^ 2 * r) * (r ^ 2 - e) - r ^ 2 * (p.f r * 2 + r * p.d r - p.f r ^ 2 * r) -/ ring
abbrev M := molecule 8 4 nuclei
variable {u:X→ℝ}
lemma ci (h:M.IsState u) {f:X→ℝ} (c:Continuous f) (z:∀x,u x=0→fderiv ℝ u x=0→f x=0) : Integrable f := …  -- left out, as it's much like another proof
lemma ui (h:M.IsState u) : Integrable (fun x=>u x^2) := ci h (h.1.continuous.pow 2) (by intro x a b; simp [a])
lemma ki (h:M.IsState u) : Integrable (kinetic M.mass u) := by
 have := h.1.continuous_fderiv (by simp)
 --> this : Continuous (fderiv ℝ u)
 exact ci h (by unfold kinetic; fun_prop) (by intro x a b; /-> x : X;  a : u x = 0;  b : fderiv ℝ u x = 0  ⊢ kinetic M.mass u x = 0 -/ simp [kinetic,b])
lemma ib (h:M.IsState u) (f:X→ℝ) (c:ContDiff ℝ 1 f) (v:X) : ∃g:X→ℝ,Integrable g ∧ ∫x,g x=0 ∧ ∀x,(fderiv ℝ f x v-f x^2)*u x^2≤fderiv ℝ u x v^2+g x := by
 have U : ContDiff ℝ 1 u := h.1.of_le (by simp)
 have C : ContDiff ℝ 1 (f*(u*u)) := c.mul (U.mul U)
 have S : HasCompactSupport (f*(u*u)) := h.2.1.mul_left.mul_left
 have I : Integrable (fun x=>fderiv ℝ (f*(u*u)) x v) := ((C.continuous_fderiv one_ne_zero).clm_apply continuous_const).integrable_of_hasCompactSupport (S.fderiv_apply ℝ v)
 refine ⟨_,I,?_,fun x=>?_⟩
 --> ⊢ ∫ (x : X), (fderiv ℝ (f * (u * u)) x) v = 0
 · have := integral_mul_fderiv_eq_neg_fderiv_mul_of_integrable (μ:=volume) (f:=fun _:X=>(1:ℝ)) (g:=f*(u*u)) (v:=v) (by simp) (by simpa using I) (by simp only [one_mul]; exact C.continuous.integrable_of_hasCompactSupport S) (fun _ _=>by fun_prop) (fun x _=>C.differentiable one_ne_zero x)
   --> this : ∫ (x : X), 1 * (fderiv ℝ (f * (u * u)) x) v = -∫ (x : X), (fderiv ℝ (fun x => 1) x) v * (f * (u * u)) x
   simpa using this
 --> x : X  ⊢ ((fderiv ℝ f x) v - f x ^ 2) * u x ^ 2 ≤ (fderiv ℝ u x) v ^ 2 + (fderiv ℝ (f * (u * u)) x) v
 have d:=(U.differentiable one_ne_zero x).hasFDerivAt
 --> d : HasFDerivAt u (fderiv ℝ u x) x
 rw [((c.differentiable one_ne_zero x).hasFDerivAt.mul (d.mul d)).fderiv]
 --> ⊢ … ≤ (fderiv ℝ u x) v ^ 2 + (f x • (u x • fderiv ℝ u x + u x • fderiv ℝ u x) + (u * u) x • fderiv ℝ f x) v
 simp
 --> ⊢ … ≤ (fderiv ℝ u x) v ^ 2 + (f x * (u x * (fderiv ℝ u x) v) + f x * (u x * (fderiv ℝ u x) v) + u x * u x * (fderiv ℝ f x) v)
 nlinarith [sq_nonneg (fderiv ℝ u x v+f x*u x)]
def nA:Space := !₂[0,0,-1.899]
def nB:Space := !₂[0,0,4.021]
def nC:Space := !₂[0,0,-4.465]
lemma nz (a b:ℝ) : ‖(!₂[0,0,a]:Space)-!₂[0,0,b]‖=|a-b| := by
 simp [EuclideanSpace.norm_eq,Fin.sum_univ_three,Real.sqrt_sq_eq_abs]
def rep (x:X) := ∑i,∑j∈Finset.Iio i,1/‖x i-x j‖
def att (e:ℝ) (x:X) := ∑i,(4/rho e nA (x i)+3/rho e nB (x i)+1/rho e nC (x i))
lemma ap (e x) : 0≤att e x := by unfold att rho; /-> ⊢ 0 ≤ ∑ i, (4 / √(‖x i - nA‖ ^ 2 + e) + 3 / √(‖x i - nB‖ ^ 2 + e) + 1 / √(‖x i - nC‖ ^ 2 + e)) -/ positivity
lemma inv1 (h:M.IsState u) (a:Space) (i:Fin 8) : Integrable (fun x:X=>‖x i-a‖⁻¹*u x^2) := …  -- left out, as it's proved elsewhere
lemma atti (h:M.IsState u) : Integrable (fun x=>att 0 x*u x^2) := by
 simp only [att,Finset.sum_mul]
 --> ⊢ Integrable (fun x => ∑ i, (4 / rho 0 nA (x i) + 3 / rho 0 nB (x i) + 1 / rho 0 nC (x i)) * u x ^ 2) volume
 refine integrable_finset_sum _ fun i _=>((((inv1 h nA i).const_mul 4).add ((inv1 h nB i).const_mul 3)).add (inv1 h nC i)).congr (.of_forall fun x=>?_)
 --> i : Fin 8;  x✝ : i ∈ Finset.univ;  x : X
 --> ⊢ (((fun x => 4 * (‖x i - nA‖⁻¹ * u x ^ 2)) + fun x => 3 * (‖x i - nB‖⁻¹ * u x ^ 2)) + fun x => ‖x i - nC‖⁻¹ * u x ^ 2) x = (fun x => …) x
 simp [rho]; /-> ⊢ 4 * (‖x i - nA‖⁻¹ * u x ^ 2) + 3 * (‖x i - nB‖⁻¹ * u x ^ 2) + ‖x i - nC‖⁻¹ * u x ^ 2 = (4 / ‖x i - nA‖ + 3 / ‖x i - nB‖ + ‖x i - nC‖⁻¹) * u x ^ 2 -/ ring
def NR:ℝ := 12/5.92+4/2.566+3/8.486
lemma pot (x) : M.potential x=rep x-att 0 x+NR := by
 show coulomb _ _+_=_
 --> ⊢ coulomb nuclei x + nuclearRepulsion nuclei = rep x - att 0 x + NR
 congr 1
 --> ⊢ coulomb nuclei x = rep x - att 0 x
 · rw [rep,att,←Finset.sum_sub_distrib]
   --> ⊢ coulomb nuclei x = ∑ x_1, (∑ j < x_1, 1 / ‖x x_1 - x j‖ - (4 / rho 0 nA (x x_1) + 3 / rho 0 nB (x x_1) + 1 / rho 0 nC (x x_1)))
   refine Finset.sum_congr rfl fun i _=>?_
   --> i : Fin 8;  x✝ : i ∈ Finset.univ
   --> ⊢ ∑ j < i, 1 / ‖x i - x j‖ - (List.map (fun n => n.1 / ‖x i - n.2‖) nuclei).sum = ∑ j < i, 1 / ‖x i - x j‖ - (4 / rho 0 nA (x i) + 3 / rho 0 nB (x i) + 1 / rho 0 nC (x i))
   simp [nuclei,rho,nA,nB,nC]; /-> ⊢ 3 / ‖x i - !₂[0, 0, 4.021]‖ + (4 / ‖x i - !₂[0, 0, -1.899]‖ + ‖x i - !₂[0, 0, -4.465]‖⁻¹) = 4 / ‖x i - !₂[0, 0, -1.899]‖ + 3 / ‖x i - !₂[0, 0, 4.021]‖ + ‖x i - !₂[0, 0, -4.465]‖⁻¹ -/ ring
 --> ⊢ nuclearRepulsion nuclei = NR
 · norm_num [nuclearRepulsion,nuclei,nz,NR]
lemma reg (h:M.IsState u) {e:ℝ} (he:0<e) : ∃g:X→ℝ,Integrable g ∧ ∫x,g x=0 ∧ ∀x:X,(∀i j,j < i→x i≠x j)→ g x≤kinetic M.mass u x+(rep x-att e x+(4871871/100000:ℝ))*u x^2 := by
 let f i k := F p0 e nA i k+F p1 e nB i k+F p2 e nC i k
 choose g I Z P using fun i k=>ib h (f i k) (((Fc _ he _ _ _).add (Fc _ he _ _ _)).add (Fc _ he _ _ _)) (ev i k)
 --> g : Fin 8 → Fin 3 → X → ℝ;  I : ∀ (i : Fin 8) (k : Fin 3), Integrable (g i k) volume
 --> Z : ∀ (i : Fin 8) (k : Fin 3), ∫ (x : X), g i k x = 0
 --> P : ∀ (i : Fin 8) (k : Fin 3) (x : X), ((fderiv ℝ (f i k) x) (ev i k) - f i k x ^ 2) * u x ^ 2 ≤ (fderiv ℝ u x) (ev i k) ^ 2 + g i k x
 have J (i) := integrable_finset_sum Finset.univ fun k _=>I i k
 --> J : ∀ (i : Fin 8), Integrable (fun a => ∑ i_1, g i i_1 a) volume
 refine ⟨fun x=>(∑i,∑k,g i k x)/(-2),(integrable_finset_sum _ fun i _=>J i).div_const _,?_,fun x hx=>?_⟩
 --> ⊢ ∫ (x : X), (fun x => (∑ i, ∑ k, g i k x) / -2) x = 0
 · rw [integral_div,integral_finset_sum _ fun i _=>J i]
   --> ⊢ (∑ i, ∫ (a : X), ∑ i_1, g i i_1 a ∂volume) / -2 = 0
   simp [integral_finset_sum _ fun k _=>I _ k,Z]
 --> x : X;  hx : ∀ (i j : Fin 8), j < i → x i ≠ x j
 --> ⊢ (fun x => (∑ i, ∑ k, g i k x) / -2) x ≤ kinetic M.mass u x + (rep x - att e x + 4871871 / 100000) * u x ^ 2
 have T (a b y:Space) : ‖a-b‖≤rho e a y+rho e b y := by
  rw [←dist_eq_norm]; /-> ⊢ dist a b ≤ rho e a y + rho e b y -/ linarith [rl he a y,rl he b y,dist_triangle_left a b y]
 have O (y) := one _ _ _ (rp he nA y) (rp he nB y) (rp he nC y) (le_trans (by norm_num [nA,nB,nz]) (T _ _ _)) (le_trans (by norm_num [nA,nC,nz]) (T _ _ _)) (le_trans (by norm_num [nC,nB,nz]) (T _ _ _))
 have A (i) : 2*(p0.e (rho e nA (x i))+p1.e (rho e nB (x i))+p2.e (rho e nC (x i)))≤∑k,(fderiv ℝ (f i k) x (ev i k)-f i k x^2) := by
  rw [mul_add,mul_add]
  --> ⊢ 2 * p0.e (rho e nA (x i)) + 2 * p1.e (rho e nB (x i)) + 2 * p2.e (rho e nC (x i)) ≤ …
  refine (add_le_add (add_le_add (Fd p0 he nA i x) (Fd p1 he nB i x)) (Fd p2 he nC i x)).trans_eq ?_
  --> ⊢ ∑ k, ((fderiv ℝ (F p0 e nA i k) x) (ev i k) - F p0 e nA i k x ^ 2) + ∑ k, ((fderiv ℝ (F p1 e nB i k) x) (ev i k) - F p1 e nB i k x ^ 2) + ∑ k, ((fderiv ℝ (F p2 e nC i k) x) (ev i k) - F p2 e nC i k x ^ 2) = …
  simp only [←Finset.sum_add_distrib]
  --> ⊢ ∑ x_1, ((fderiv ℝ (F p0 e nA i x_1) x) (ev i x_1) - F p0 e nA i x_1 x ^ 2 + ((fderiv ℝ (F p1 e nB i x_1) x) (ev i x_1) - F p1 e nB i x_1 x ^ 2) + ((fderiv ℝ (F p2 e nC i x_1) x) (ev i x_1) - F p2 e nC i x_1 x ^ 2)) = …
  refine Finset.sum_congr rfl fun k _=>?_
  --> k : Fin 3;  x✝ : k ∈ Finset.univ
  --> ⊢ (fderiv ℝ (F p0 e nA i k) x) (ev i k) - F p0 e nA i k x ^ 2 + ((fderiv ℝ (F p1 e nB i k) x) (ev i k) - F p1 e nB i k x ^ 2) + ((fderiv ℝ (F p2 e nC i k) x) (ev i k) - F p2 e nC i k x ^ 2) = (fderiv ℝ (f i k) x) (ev i k) - f i k x ^ 2
  have d (p a) := ((Fc p he a i k).differentiable one_ne_zero x).hasFDerivAt
  --> d : ∀ (p : Rad) (a : Space), HasFDerivAt (F p e a i k) (fderiv ℝ (F p e a i k) x) x
  simp only [f]
  --> ⊢ … = (fderiv ℝ (F p0 e nA i k + F p1 e nB i k + F p2 e nC i k) x) (ev i k) - (F p0 e nA i k + F p1 e nB i k + F p2 e nC i k) x ^ 2
  rw [(((d p0 nA).add (d p1 nB)).add (d p2 nC)).fderiv]
  --> ⊢ … = (fderiv ℝ (F p0 e nA i k) x + fderiv ℝ (F p1 e nB i k) x + fderiv ℝ (F p2 e nC i k) x) (ev i k) - …
  rcases (O (x i)).2 with ⟨a,b⟩|⟨a,b⟩|⟨a,b⟩ <;> simp [F,a,b] <;> ring
 have B (i j) (l:j∈Finset.Iio i) : kr (17/10:ℝ) (rho e nA (x i)) (rho e nA (x j))+kr (12/5:ℝ) (rho e nB (x i)) (rho e nB (x j))+kr (433/500:ℝ) (rho e nC (x i)) (rho e nC (x j))≤1/‖x i-x j‖ := by
  have d := norm_sub_pos_iff.2 (hx i j (Finset.mem_Iio.1 l))
  --> d : 0 < ‖x i - x j‖
  have := one_div_pos.2 d
  --> this : 0 < 1 / ‖x i - x j‖
  have K (R a) (r:0<R) := kl R (rho e a (x i)) (rho e a (x j)) _ r d (by rw [←dist_eq_norm]; /-> R : ℝ;  a : Space;  r : 0 < R  ⊢ dist (x i) (x j) ≤ rho e a (x i) + rho e a (x j) -/ linarith [rl he a (x i),rl he a (x j),dist_triangle_right (x i) (x j) a])
  --> K : ∀ (R : ℝ) (a : Space), 0 < R → kr R (rho e a (x i)) (rho e a (x j)) = 0 ∨ rho e a (x i) < R ∧ kr R (rho e a (x i)) (rho e a (x j)) ≤ 1 / ‖x i - x j‖
  have : (5.92:ℝ)≤_ := le_trans (by norm_num [nA,nB,nz]) (T nA nB (x i))
  --> this : 5.92 ≤ rho e nA (x i) + rho e nB (x i)
  have : (2.566:ℝ)≤_ := le_trans (by norm_num [nA,nC,nz]) (T nA nC (x i))
  --> this : 2.566 ≤ rho e nA (x i) + rho e nC (x i)
  have : (8.486:ℝ)≤_ := le_trans (by norm_num [nC,nB,nz]) (T nB nC (x i))
  --> this : 8.486 ≤ rho e nB (x i) + rho e nC (x i)
  rcases K (17/10:ℝ) nA (by norm_num) with a|⟨a,_⟩ <;> rcases K (12/5:ℝ) nB (by norm_num) with b|⟨b,_⟩ <;> rcases K (433/500:ℝ) nC (by norm_num) with c|⟨c,_⟩ <;> linarith
 have S {a b:Fin 8→ℝ} (h:∀i,a i≤b i) : ∑i,a i≤∑i,b i := Finset.sum_le_sum fun i _=>h i
 have a:=S A
 --> a : ∑ i, 2 * (p0.e (rho e nA (x i)) + p1.e (rho e nB (x i)) + p2.e (rho e nC (x i))) ≤ ∑ i, ∑ k, ((fderiv ℝ (f i k) x) (ev i k) - f i k x ^ 2)
 have b:=S fun i=>Finset.sum_le_sum (B i)
 --> b : ∑ i, ∑ i_1 < i, (kr (17 / 10) (rho e nA (x i)) (rho e nA (x i_1)) + kr (12 / 5) (rho e nB (x i)) (rho e nB (x i_1)) + kr (433 / 500) (rho e nC (x i)) (rho e nC (x i_1))) ≤ ∑ i, ∑ i_1 < i, 1 / ‖x i - x i_1‖
 have c:=S fun i=>(O (x i)).1
 --> c : ∑ i, (4 / rho e nA (x i) + 3 / rho e nB (x i) + 1 / rho e nC (x i)) ≤ ∑ i, (p0.e (rho e nA (x i)) + p1.e (rho e nB (x i)) + p2.e (rho e nC (x i)) + W (17 / 10) (6152827 / 1000000) (rho e nA (x i)) + W (12 / 5) (8379 / 2500) (rho e nB (x i)) + W (433 / 500) (10063353 / 50000000) (rho e nC (x i)) + 427989 / 100000)
 have d:=S fun i=>Finset.sum_le_sum (s:=.univ) fun k _=>P i k x
 --> d : ∑ i, ∑ i_1, ((fderiv ℝ (f i i_1) x) (ev i i_1) - f i i_1 x ^ 2) * u x ^ 2 ≤ ∑ i, ∑ i_1, ((fderiv ℝ u x) (ev i i_1) ^ 2 + g i i_1 x)
 simp only [←Finset.mul_sum,←Finset.sum_mul,Finset.sum_add_distrib] at a b c d
 --> a : 2 * (∑ x_1, p0.e (rho e nA (x x_1)) + ∑ x_1, p1.e (rho e nB (x x_1)) + ∑ x_1, p2.e (rho e nC (x x_1))) ≤ …
 --> b : ∑ x_1, ∑ x_2 < x_1, kr (17 / 10) (rho e nA (x x_1)) (rho e nA (x x_2)) + ∑ x_1, ∑ x_2 < x_1, kr (12 / 5) (rho e nB (x x_1)) (rho e nB (x x_2)) + ∑ x_1, ∑ x_2 < x_1, kr (433 / 500) (rho e nC (x x_1)) (rho e nC (x x_2)) ≤ ∑ i, ∑ i_1 < i, 1 / ‖x i - x i_1‖
 --> c : ∑ x_1, 4 / rho e nA (x x_1) + ∑ x_1, 3 / rho e nB (x x_1) + ∑ x_1, 1 / rho e nC (x x_1) ≤ ∑ x_1, p0.e (rho e nA (x x_1)) + ∑ x_1, p1.e (rho e nB (x x_1)) + ∑ x_1, p2.e (rho e nC (x x_1)) + ∑ x_1, W (17 / 10) (6152827 / 1000000) (rho e nA (x x_1)) + ∑ x_1, W (12 / 5) (8379 / 2500) (rho e nB (x x_1)) + ∑ x_1, W (433 / 500) (10063353 / 50000000) (rho e nC (x x_1)) + ∑ x, 427989 / 100000
 --> d : (∑ i, ∑ i_1, …) * u x ^ 2 ≤ ∑ x_1, ∑ x_2, (fderiv ℝ u x) (ev x_1 x_2) ^ 2 + ∑ x_1, ∑ x_2, g x_1 x_2 x
 have Q : 0≤(∑i,∑k,(fderiv ℝ (f i k) x (ev i k)-f i k x^2))/2+(rep x-att e x+(4871871/100000:ℝ)) := by
  simp only [rep,att,Finset.sum_add_distrib]
  --> ⊢ 0 ≤ … + (∑ i, ∑ j < i, 1 / ‖x i - x j‖ - (∑ x_1, 4 / rho e nA (x x_1) + ∑ x_1, 3 / rho e nB (x x_1) + ∑ x_1, 1 / rho e nC (x x_1)) + 4871871 / 100000)
  linarith [ks (17/10:ℝ) (6152827/1000000:ℝ) (by norm_num) fun i=>rho e nA (x i),ks (12/5:ℝ) (8379/2500:ℝ) (by norm_num) fun i=>rho e nB (x i),ks (433/500:ℝ) (10063353/50000000:ℝ) (by norm_num) fun i=>rho e nC (x i)]
 have K : kinetic M.mass u x=(∑i,∑k,fderiv ℝ u x (ev i k)^2)/2 := by simp [kinetic,molecule,ev,Finset.sum_div]
 beta_reduce
 --> ⊢ (∑ i, ∑ k, g i k x) / -2 ≤ kinetic M.mass u x + (rep x - att e x + 4871871 / 100000) * u x ^ 2
 linarith [mul_nonneg Q (sq_nonneg (u x))]
def en (u:X→ℝ) (x:X) := kinetic M.mass u x+M.potential x*u x^2
lemma low (h:M.IsState u) : NR-(4871871/100000:ℝ)≤M.energy u := by
 change _≤∫x,en u x
 --> ⊢ NR - 4871871 / 100000 ≤ ∫ (x : X), en u x
 by_cases I:Integrable (en u)
 swap
 --> I : ¬Integrable (en u) volume
 · rw [integral_undef I]; /-> ⊢ NR - 4871871 / 100000 ≤ 0 -/ norm_num [NR]
 --> I : Integrable (en u) volume
 have N : ∀ᵐx:X,∀i j,j < i→x i≠x j := by
  simp only [ae_all_iff]
  --> ⊢ ∀ (i i_1 : Fin 8), i_1 < i → ∀ᵐ (a : X), a i ≠ a i_1
  intro i j l
  --> i j : Fin 8;  l : j < i  ⊢ ∀ᵐ (a : X), a i ≠ a j
  have := Measure.addHaar_submodule (volume:Measure X) (LinearMap.eqLocus (LinearMap.proj i:X→ₗ[ℝ]Space) (LinearMap.proj j)) (by
   --> ⊢ (LinearMap.proj i).eqLocus (LinearMap.proj j) ≠ ⊤
   intro t
   --> t : (LinearMap.proj i).eqLocus (LinearMap.proj j) = ⊤  ⊢ False
   have := Submodule.eq_top_iff'.1 t (ev i 0)
   --> this : ev i 0 ∈ (LinearMap.proj i).eqLocus (LinearMap.proj j)
   simp [ev,l.ne] at this)
  --> this : volume ↑((LinearMap.proj i).eqLocus (LinearMap.proj j)) = 0
  exact measure_eq_zero_iff_ae_notMem.1 this
 have N2 (a:Space) : ∀ᵐx:X,∀i,x i≠a := ae_all_iff.2 fun i=>Measure.ae_eval_ne (fun _:Fin 8=>(volume:Measure Space)) i a
 let G (e:ℝ) (x:X) := kinetic M.mass u x+(rep x-att e x+(4871871/100000:ℝ))*u x^2
 have E : G 0=fun x=>en u x+((4871871/100000:ℝ)-NR)*u x^2 := by ext x; simp only [G,en,pot]; /-> x : X  ⊢ kinetic M.mass u x + (rep x - att 0 x + 4871871 / 100000) * u x ^ 2 = kinetic M.mass u x + (rep x - att 0 x + NR) * u x ^ 2 + (4871871 / 100000 - NR) * u x ^ 2 -/ ring
 have J : Integrable (G 0) := E ▸ I.add ((ui h).const_mul _)
 have AI := atti h
 --> AI : Integrable (fun x => att 0 x * u x ^ 2) volume
 have B : Integrable (fun x=>|G 0 x|+att 0 x*u x^2) := J.abs.add AI
 have me (e) : AEStronglyMeasurable (G e) volume := by
  have := h.1.continuous
  --> this : Continuous u
  refine (ki h).1.add (Measurable.aestronglyMeasurable ?_)
  --> ⊢ Measurable fun x => (rep x - att e x + 4871871 / 100000) * u x ^ 2
  unfold rep att rho; /-> ⊢ Measurable fun x => (∑ i, ∑ j < i, 1 / ‖x i - x j‖ - ∑ i, (4 / √(‖x i - nA‖ ^ 2 + e) + 3 / √(‖x i - nB‖ ^ 2 + e) + 1 / √(‖x i - nC‖ ^ 2 + e)) + 4871871 / 100000) * u x ^ 2 -/ fun_prop
 have bd (e:ℝ) (he:0<e) : ∀ᵐx:X,‖G e x‖≤|G 0 x|+att 0 x*u x^2 := by
  filter_upwards [N2 nA,N2 nB,N2 nC] with x a b c
  --> x : X;  a : ∀ (i : Fin 8), x i ≠ nA;  b : ∀ (i : Fin 8), x i ≠ nB;  c : ∀ (i : Fin 8), x i ≠ nC
  have L : att e x≤att 0 x := by
   refine Finset.sum_le_sum fun i _=>?_
   --> i : Fin 8;  x✝ : i ∈ Finset.univ
   --> ⊢ 4 / rho e nA (x i) + 3 / rho e nB (x i) + 1 / rho e nC (x i) ≤ 4 / rho 0 nA (x i) + 3 / rho 0 nB (x i) + 1 / rho 0 nC (x i)
   have := norm_sub_pos_iff.2 (a i)
   --> this : 0 < ‖x i - nA‖
   have := norm_sub_pos_iff.2 (b i)
   --> this : 0 < ‖x i - nB‖
   have := norm_sub_pos_iff.2 (c i)
   --> this : 0 < ‖x i - nC‖
   unfold rho; /-> ⊢ 4 / √(‖x i - nA‖ ^ 2 + e) + 3 / √(‖x i - nB‖ ^ 2 + e) + 1 / √(‖x i - nC‖ ^ 2 + e) ≤ 4 / √(‖x i - nA‖ ^ 2 + 0) + 3 / √(‖x i - nB‖ ^ 2 + 0) + 1 / √(‖x i - nC‖ ^ 2 + 0) -/ gcongr
  have := mul_le_mul_of_nonneg_right L (sq_nonneg (u x))
  --> this : att e x * u x ^ 2 ≤ att 0 x * u x ^ 2
  have := mul_nonneg (ap e x) (sq_nonneg (u x))
  --> this : 0 ≤ att e x * u x ^ 2
  have : G e x=G 0 x+(att 0 x-att e x)*u x^2 := by simp only [G]; /-> ⊢ kinetic M.mass u x + (rep x - att e x + 4871871 / 100000) * u x ^ 2 = kinetic M.mass u x + (rep x - att 0 x + 4871871 / 100000) * u x ^ 2 + (att 0 x - att e x) * u x ^ 2 -/ ring
  rw [Real.norm_eq_abs,abs_le]
  --> ⊢ -(|G 0 x| + att 0 x * u x ^ 2) ≤ G e x ∧ G e x ≤ |G 0 x| + att 0 x * u x ^ 2
  constructor <;> linarith [le_abs_self (G 0 x),neg_abs_le (G 0 x)]
 have T : Tendsto (fun e=>∫x,G e x) (𝓝[>]0) (𝓝 (∫x,G 0 x)) := by
  refine tendsto_integral_filter_of_dominated_convergence _ (.of_forall me) (eventually_nhdsWithin_of_forall bd) B ?_
  --> ⊢ ∀ᵐ (a : X), Tendsto (fun n => G n a) (𝓝[>] 0) (𝓝 (G 0 a))
  filter_upwards [N2 nA,N2 nB,N2 nC] with x a b c
  --> x : X;  a : ∀ (i : Fin 8), x i ≠ nA;  b : ∀ (i : Fin 8), x i ≠ nB;  c : ∀ (i : Fin 8), x i ≠ nC
  --> ⊢ Tendsto (fun n => G n x) (𝓝[>] 0) (𝓝 (G 0 x))
  have C (z:ℝ) {a y:Space} (h:y≠a) : ContinuousAt (fun e=>z/rho e a y) 0 := continuousAt_const.div (by unfold rho; fun_prop) (by simpa [rho,sub_eq_zero] using h)
  have : ContinuousAt (fun e=>att e x) 0 := tendsto_finset_sum _ fun i _=>((C 4 (a i)).add (C 3 (b i))).add (C 1 (c i))
  exact ((((this.tendsto.const_sub _).add_const _).mul_const _).const_add _).mono_left nhdsWithin_le_nhds
 have P : 0≤∫x,G 0 x := ge_of_tendsto T (eventually_nhdsWithin_of_forall fun e he=>by
  --> e : ℝ;  he : e ∈ Set.Ioi 0  ⊢ 0 ≤ ∫ (x : X), G e x
  obtain ⟨g,a,b,c⟩:=reg h (e:=e) he
  --> g : X → ℝ;  a : Integrable g volume;  b : ∫ (x : X), g x = 0
  --> c : ∀ (x : X), (∀ (i j : Fin 8), j < i → x i ≠ x j) → g x ≤ kinetic M.mass u x + (rep x - att e x + 4871871 / 100000) * u x ^ 2
  exact b.ge.trans (integral_mono_ae a (B.mono' (me e) (bd e he)) (N.mono c)))
 rw [E,integral_add I ((ui h).const_mul _),integral_const_mul,h.2.2.2] at P
 --> P : 0 ≤ (∫ (a : X), en u a) + (4871871 / 100000 - NR) * 1
 linarith
lemma up (h:M.IsState u) : quantity≤NR := by
 by_contra! q
 --> q : NR < quantity  ⊢ False
 have L {v} (h:M.IsState v) : quantity≤∫x,en v x := csInf_le ⟨_,by rintro _ ⟨w,k,rfl⟩; exact low k⟩ ⟨v,h,rfl⟩
 have I {v} (h:M.IsState v) : Integrable (en v) := by
  by_contra k
  --> k : ¬Integrable (en v) volume  ⊢ False
  have := q.trans_le (L h)
  --> this : NR < ∫ (x : X), en v x
  rw [integral_undef k] at this; /-> this : NR < 0 -/ norm_num [NR] at this
 have R : Integrable (fun x=>rep x*u x^2) := ((((I h).sub (ki h)).add (atti h)).sub ((ui h).const_mul NR)).congr (.of_forall fun x=>by simp only [Pi.sub_apply,Pi.add_apply,en,pot]; /-> x : X  ⊢ kinetic M.mass u x + (rep x - att 0 x + NR) * u x ^ 2 - kinetic M.mass u x + att 0 x * u x ^ 2 - NR * u x ^ 2 = rep x * u x ^ 2 -/ ring)
 let f (t:ℝ) := t^2*(∫x,kinetic M.mass u x)+t*(∫x,rep x*u x^2)+NR
 have P (t:ℝ) (ht:0<t) : quantity≤f t := by
  have S (g:X→ℝ) : ∫x,t^24*g (t•x)=∫x,g x := by
   rw [integral_const_mul,Measure.integral_comp_smul]
   --> ⊢ t ^ 24 * |(t ^ Module.finrank ℝ X)⁻¹| • ∫ (x : X), g x = ∫ (x : X), g x
   simp [Module.finrank_pi_fintype,abs_of_pos ht,ht.ne']
  let v (x:X) := t^12*u (t•x)
  have V : M.IsState v := by
   refine ⟨contDiff_const.mul (h.1.comp (by fun_prop)),(h.2.1.comp_smul ht.ne').mul_left,fun i j a b x=>?_,?_⟩
   --> i j : Fin 8;  a : i ≠ j;  b : ↑i < 4 ↔ ↑j < 4;  x : Fin 8 → Space  ⊢ v (x ∘ ⇑(Equiv.swap i j)) = -v x
   · exact (congrArg (t^12*·) (h.2.2.1 i j a b (t•x))).trans (mul_neg _ _)
   --> ⊢ ∫ (x : Fin 8 → Space), v x ^ 2 = 1
   · rw [←h.2.2.2,←S (fun x=>u x^2)]; congr 1; ext x; simp only [v]; /-> x : Fin 8 → Space  ⊢ (t ^ 12 * u (t • x)) ^ 2 = t ^ 24 * u (t • x) ^ 2 -/ ring
  let g (x:X) := t^2*kinetic M.mass u x+t*(rep x*u x^2)+NR*u x^2
  have a:=(ki h).const_mul (t^2)
  --> a : Integrable (fun x => t ^ 2 * kinetic M.mass u x) volume
  have b:=R.const_mul t
  --> b : Integrable (fun x => t * (rep x * u x ^ 2)) volume
  have c:=(ui h).const_mul NR
  --> c : Integrable (fun x => NR * u x ^ 2) volume
  have G : Integrable g := (a.add b).add c
  have e : ∫x,g x=f t := by
   simp only [g]
   --> ⊢ ∫ (x : X), t ^ 2 * kinetic M.mass u x + t * (rep x * u x ^ 2) + NR * u x ^ 2 = f t
   rw [integral_add (by exact a.add b) c,integral_add a b]
   --> ⊢ ((∫ (a : Fin 8 → Space), t ^ 2 * kinetic M.mass u a) + ∫ (a : Fin 8 → Space), t * (rep a * u a ^ 2)) + ∫ (a : X), NR * u a ^ 2 = f t
   simp only [integral_const_mul,h.2.2.2,f,mul_one]
  rw [←e,←S]
  --> ⊢ quantity ≤ ∫ (x : X), t ^ 24 * g (t • x)
  refine (L V).trans (integral_mono (I V) ((G.comp_smul ht.ne').const_mul _) fun x=>?_)
  --> x : X  ⊢ en v x ≤ t ^ 24 * g (t • x)
  have d : HasFDerivAt v _ x := (((h.1.differentiable (by simp) (t•x)).hasFDerivAt).comp x ((hasFDerivAt_id (𝕜:=ℝ) x).const_smul t)).const_mul (t^12)
  --> d : HasFDerivAt v (t ^ 12 • fderiv ℝ u (t • x) ∘SL (t • ContinuousLinearMap.id ℝ X)) x
  have K : kinetic M.mass v x=t^26*kinetic M.mass u (t•x) := by
   simp only [kinetic,Finset.mul_sum,d.fderiv]
   --> ⊢ ∑ x_1, ∑ x_2, (t ^ 12 • fderiv ℝ u (t • x) ∘SL (t • ContinuousLinearMap.id ℝ X)) (Pi.single x_1 (EuclideanSpace.single x_2 1)) ^ 2 / (2 * M.mass x_1) = ∑ x_1, ∑ i, t ^ 26 * ((fderiv ℝ u (t • x)) (Pi.single x_1 (EuclideanSpace.single i 1)) ^ 2 / (2 * M.mass x_1))
   refine Finset.sum_congr rfl fun i _=>Finset.sum_congr rfl fun k _=>?_
   --> i : Fin 8;  x✝¹ : i ∈ Finset.univ;  k : Fin 3;  x✝ : k ∈ Finset.univ
   --> ⊢ … (Pi.single i (EuclideanSpace.single k 1)) ^ 2 / (2 * M.mass i) = t ^ 26 * ((fderiv ℝ u (t • x)) (Pi.single i (EuclideanSpace.single k 1)) ^ 2 / (2 * M.mass i))
   simp; /-> ⊢ (t ^ 12 * (t * …)) ^ 2 / (2 * M.mass i) = t ^ 26 * ((fderiv ℝ u (t • x)) (Pi.single i (EuclideanSpace.single k 1)) ^ 2 / (2 * M.mass i)) -/ ring
  have r : rep x=t*rep (t•x) := by
   simp only [rep,Finset.mul_sum,Pi.smul_apply,←smul_sub,norm_smul,Real.norm_of_nonneg ht.le]
   --> ⊢ ∑ i, ∑ j < i, 1 / ‖x i - x j‖ = ∑ x_1, ∑ i < x_1, t * (1 / (t * ‖x x_1 - x i‖))
   refine Finset.sum_congr rfl fun i _=>Finset.sum_congr rfl fun k _=>?_
   --> i : Fin 8;  x✝¹ : i ∈ Finset.univ;  k : Fin 8;  x✝ : k ∈ Finset.Iio i
   --> ⊢ 1 / ‖x i - x k‖ = t * (1 / (t * ‖x i - x k‖))
   field_simp
  simp only [en,K,pot,r,g]
  --> ⊢ t ^ 26 * kinetic M.mass u (t • x) + (t * rep (t • x) - att 0 x + NR) * v x ^ 2 ≤ t ^ 24 * (t ^ 2 * kinetic M.mass u (t • x) + t * (rep (t • x) * u (t • x) ^ 2) + NR * u (t • x) ^ 2)
  have := mul_nonneg (ap 0 x) (sq_nonneg (v x))
  --> this : 0 ≤ att 0 x * v x ^ 2
  simp only [v] at this ⊢
  --> this : 0 ≤ att 0 x * (t ^ 12 * u (t • x)) ^ 2
  --> ⊢ t ^ 26 * kinetic M.mass u (t • x) + (t * rep (t • x) - att 0 x + NR) * (t ^ 12 * u (t • x)) ^ 2 ≤ …
  linarith
 have C : Continuous f := by fun_prop
 have := ge_of_tendsto ((C.tendsto 0).mono_left (nhdsWithin_le_nhds (s:=Set.Ioi 0))) (eventually_nhdsWithin_of_forall P)
 --> this : quantity ≤ f 0
 simp [f] at this; /-> this : quantity ≤ NR -/ linarith
theorem main : Facts → Claim (-44.77941) ∧ ¬Claim (3.9395) := by
 intro _
 --> a✝ : Facts
 unfold Claim
 --> ⊢ -44.77941 ≤ quantity ∧ ¬3.9395 ≤ quantity
 rcases (M.energy '' {u|M.IsState u}).eq_empty_or_nonempty with h|h
 --> h : M.energy '' {u | M.IsState u} = ∅
 · have : quantity=0 := (congrArg sInf h).trans Real.sInf_empty
   norm_num [this]
 --> h : (M.energy '' {u | M.IsState u}).Nonempty
 have a : NR-(4871871/100000:ℝ)≤quantity := le_csInf h (by rintro _ ⟨w,k,rfl⟩; /-> w : (Fin 8 → Space) → ℝ;  k : w ∈ {ψ | (molecule 8 4 nuclei).IsState ψ}  ⊢ NR - 4871871 / 100000 ≤ (molecule 8 4 nuclei).energy w -/ exact low k)
 obtain ⟨_,v,k,_⟩:=h
 --> w✝ : ℝ;  v : (Fin 8 → Space) → ℝ;  k : v ∈ {u | M.IsState u};  right✝ : M.energy v = w✝
 have b:=up k
 --> b : quantity ≤ NR
 norm_num [NR] at a b
 --> a : -(901942474406563 / 20141945300000) ≤ quantity;  b : quantity ≤ 793471175 / 201419453
 constructor <;> linarith
```
